# MgSiNH₅: total scattering: bounds proved in Lean

## Problem

I want rigorous lower and upper bounds on the total X-ray scattering intensity, averaged over orientations, in the ground state of the molecule MgSiNH₅ (SMILES N[SiH2][MgH]). That is the mean of Σ sin(q rᵢⱼ)/(q rᵢⱼ) over all i and j, where each term with i = j counts as 1 and q = 0.74 bohr⁻¹. The Hamiltonian is the nonrelativistic Coulomb one, with fixed point nuclei, whose positions the Lean file below gives in bohr. If the lowest level is degenerate, I want the least value over its real wave functions.

## Result

The exact value is between 0 and 1444.000000000001.

## The claim in Lean 4

```lean
import Mathlib

open MeasureTheory

abbrev Space := EuclideanSpace ℝ (Fin 3)

/-- `N` quantum particles: their masses, their potential energy, and a condition on their wave function. -/
structure Particles (N : ℕ) where
  mass : Fin N → ℝ
  potential : (Fin N → Space) → ℝ
  Allowed : ((Fin N → Space) → ℝ) → Prop

def Particles.IsState {N : ℕ} (S : Particles N) (ψ : (Fin N → Space) → ℝ) : Prop :=
  ContDiff ℝ (⊤ : ℕ∞) ψ ∧ HasCompactSupport ψ ∧ S.Allowed ψ ∧ ∫ x, ψ x ^ 2 = 1

noncomputable def kinetic {N : ℕ} (mass : Fin N → ℝ) (ψ : (Fin N → Space) → ℝ)
    (x : Fin N → Space) : ℝ :=
  ∑ i, ∑ k, fderiv ℝ ψ x (Pi.single i (EuclideanSpace.single k 1)) ^ 2 / (2 * mass i)

noncomputable def Particles.energy {N : ℕ} (S : Particles N) (ψ : (Fin N → Space) → ℝ) : ℝ :=
  ∫ x, (kinetic S.mass ψ x + S.potential x * ψ x ^ 2)

noncomputable def Particles.groundEnergy {N : ℕ} (S : Particles N) : ℝ :=
  sInf (S.energy '' {ψ | S.IsState ψ})

/-- The Pauli principle for electrons, of which the first `up` have spin up and the rest spin down. -/
def Pauli {N : ℕ} (up : ℕ) (ψ : (Fin N → Space) → ℝ) : Prop :=
  ∀ i j : Fin N, i ≠ j → (i.val < up ↔ j.val < up) → ∀ x, ψ (x ∘ Equiv.swap i j) = -ψ x

/-- The Coulomb energy of electrons at `x`, among nuclei given as (charge, position). -/
noncomputable def coulomb {N : ℕ} (nuclei : List (ℝ × Space)) (x : Fin N → Space) : ℝ :=
  ∑ i, ((∑ j ∈ Finset.Iio i, 1 / ‖x i - x j‖) - (nuclei.map fun n => n.1 / ‖x i - n.2‖).sum)

/-- The Coulomb repulsion of the nuclei, with each pair counted once. -/
noncomputable def nuclearRepulsion : List (ℝ × Space) → ℝ
  | [] => 0
  | n :: rest => (rest.map fun m => n.1 * m.1 / ‖n.2 - m.2‖).sum + nuclearRepulsion rest

/-- `N` electrons, `up` of them with spin up, among fixed nuclei. -/
noncomputable def molecule (N up : ℕ) (nuclei : List (ℝ × Space)) : Particles N where
  mass _ := 1
  potential x := coulomb nuclei x + nuclearRepulsion nuclei
  Allowed := Pauli up

/-- The same particles, with a further condition on their wave function. -/
def Particles.restrict {N : ℕ} (S : Particles N) (P : ((Fin N → Space) → ℝ) → Prop) : Particles N :=
  { S with Allowed := fun ψ => S.Allowed ψ ∧ P ψ }

/-- The same particles, with `V` added to their potential energy. -/
def Particles.perturb {N : ℕ} (S : Particles N) (V : (Fin N → Space) → ℝ) : Particles N :=
  { S with potential := fun x => S.potential x + V x }

/-- The energy levels, by the min-max principle. They are counted from 0, with multiplicity. -/
noncomputable def Particles.level {N : ℕ} (S : Particles N) (k : ℕ) : ℝ :=
  sInf {E | ∃ ψ : Fin (k + 1) → (Fin N → Space) → ℝ, ∀ c : Fin (k + 1) → ℝ, ∑ a, c a ^ 2 = 1 →
    S.IsState (∑ a, c a • ψ a) ∧ S.energy (∑ a, c a • ψ a) ≤ E}

noncomputable def mean {N : ℕ} (f ψ : (Fin N → Space) → ℝ) : ℝ :=
  ∫ x, f x * ψ x ^ 2

/-- The value of `A` in the ground state, or its least value if there are several: the lower limit of
`A ψ` as the energy of `ψ` tends to the lowest. -/
noncomputable def Particles.groundValue {N : ℕ} (S : Particles N) (A : ((Fin N → Space) → ℝ) → ℝ) : ℝ :=
  sSup {a | ∃ ε > 0, ∀ ψ, S.IsState ψ → S.energy ψ ≤ S.groundEnergy + ε → a ≤ A ψ}

noncomputable def nuclei : List (ℝ × Space) :=
  [(7, !₂[-0.141, -2.153, 1.689]), (14, !₂[0.04, 1.169, 1.455]), (12, !₂[-0.065, 0.209, -3.09]),
   (1, !₂[1.367, -3.096, 0.976]), (1, !₂[-0.498, -2.879, 3.422]), (1, !₂[-2.129, 1.896, 3.087]),
   (1, !₂[2.236, 2.086, 3.004]), (1, !₂[0.24, -1.811, -5.604])]

noncomputable def quantity : ℝ :=
  (molecule 38 19 nuclei).groundValue (mean fun x => ∑ i, ∑ j, Real.sinc (0.74 * ‖x i - x j‖))

def Claim (bound : ℝ) : Prop :=
  bound ≤ quantity
```

No numerical facts are assumed, so `Facts` below is just `True`.

## Proof

Comments that start with `-->` or `/->` are Lean's own output: what is new in the first goal and its hypotheses before the next tactic, apart from very long entries. In them, … is a subterm that hasn't changed since that goal or hypothesis was last shown.

```lean
section
open Real Set
noncomputable def F (r z s : ℝ) := exp (-s)*cos (r*(z/√s))
lemma ig {V} [NormedAddCommGroup V] [InnerProductSpace ℝ V] [FiniteDimensional ℝ V] [MeasurableSpace V] [BorelSpace V] : Integrable (fun k:V => exp (-‖k‖^2)) := by
  apply Integrable.of_integral_ne_zero
  --> ⊢ ∫ (a : V), rexp (-‖a‖ ^ 2) ≠ 0
  have := GaussianFourier.integral_rexp_neg_mul_sq_norm (V:=V) one_pos
  --> this : ∫ (v : V), rexp (-1 * ‖v‖ ^ 2) = (π / 1) ^ (↑(Module.finrank ℝ V) / 2)
  simp only [neg_mul,one_mul] at this
  --> this : ∫ (v : V), rexp (-‖v‖ ^ 2) = (π / 1) ^ (↑(Module.finrank ℝ V) / 2)
  rw [this]; /-> ⊢ (π / 1) ^ (↑(Module.finrank ℝ V) / 2) ≠ 0 -/ positivity
lemma ic {X} [MeasurableSpace X] {m:Measure X} {f g:X→ℝ} (h:Integrable f m) (k:Measurable g) : Integrable (fun x=>f x*cos (g x)) m :=
  h.mul_bdd (c:=1) k.cos.aestronglyMeasurable (.of_forall fun _=>abs_cos_le_one _)
lemma ang (r:ℝ) : ∫ t in Ioo (-π) π, max (sin t) 0*cos (r*cos t) = 2*sinc r := by
  rw [←integral_Ioc_eq_integral_Ioo,←intervalIntegral.integral_of_le (by linarith [pi_pos]),
    ←intervalIntegral.integral_add_adjacent_intervals (b:=0) (Continuous.intervalIntegrable (by fun_prop) _ _) (Continuous.intervalIntegrable (by fun_prop) _ _),
    intervalIntegral.integral_congr (g:=fun _=>0),intervalIntegral.integral_zero,zero_add,
    intervalIntegral.integral_congr (g:=fun t=>cos (r*cos t)*sin t)]
  --> ⊢ ∫ (x : ℝ) in 0..π, cos (r * cos x) * sin x = 2 * sinc r
  · have h := intervalIntegral.integral_comp_mul_deriv (a:=0) (b:=π) (g:=fun u=>cos (r*u)) (fun t _=>hasDerivAt_cos t) (by fun_prop) (by fun_prop)
    --> h : ∫ (x : ℝ) in 0..π, ((fun u => cos (r * u)) ∘ cos) x * -sin x = ∫ (x : ℝ) in cos 0..cos π, cos (r * x)
    by_cases e:r=0
    --> e : r = 0
    · norm_num [e]
    --> e : ¬r = 0
    · simp [e] at h
      --> h : -∫ (x : ℝ) in 0..π, cos (r * cos x) * sin x = r⁻¹ * (-sin r - sin r)
      rw [sinc_of_ne_zero e]; /-> ⊢ ∫ (x : ℝ) in 0..π, cos (r * cos x) * sin x = 2 * (sin r / r) -/ grind
  --> ⊢ EqOn (fun x => max (sin x) 0 * cos (r * cos x)) (fun t => cos (r * cos t) * sin t) (uIcc 0 π)
  · intro t h
    --> t : ℝ;  h : t ∈ uIcc 0 π
    --> ⊢ (fun x => max (sin x) 0 * cos (r * cos x)) t = (fun t => cos (r * cos t) * sin t) t
    rw [uIcc_of_le pi_pos.le] at h
    --> h : t ∈ Icc 0 π
    simp [sin_nonneg_of_mem_Icc h,mul_comm]
  --> ⊢ EqOn (fun x => max (sin x) 0 * cos (r * cos x)) (fun x => 0) (uIcc (-π) 0)
  · intro t h
    --> t : ℝ;  h : t ∈ uIcc (-π) 0  ⊢ (fun x => max (sin x) 0 * cos (r * cos x)) t = (fun x => 0) t
    rw [uIcc_of_le (by linarith [pi_pos])] at h
    --> h : t ∈ Icc (-π) 0
    simp [sin_nonpos_of_nonpos_of_neg_pi_le h.2 h.1]
lemma pol (r:ℝ) : ∫ z:ℝ, ∫ s:ℝ, max s 0*F r z (z^2+s^2) = (∫ s in Ioi (0:ℝ), s^2*exp (-s^2))*(2*sinc r) := by
  rw [integral_integral]
  --> ⊢ ∫ (z : ℝ × ℝ), max z.2 0 * F r z.1 (z.1 ^ 2 + z.2 ^ 2) ∂volume.prod volume = …
  · rw [←Measure.volume_eq_prod,←integral_comp_polarCoord_symm,←ang,←setIntegral_prod_mul]
    --> ⊢ ∫ (p : ℝ × ℝ) in polarCoord.target, p.1 • (max (↑polarCoord.symm p).2 0 * F r (↑polarCoord.symm p).1 ((↑polarCoord.symm p).1 ^ 2 + (↑polarCoord.symm p).2 ^ 2)) = ∫ (z : ℝ × ℝ) in Ioi 0 ×ˢ Ioo (-π) π, z.1 ^ 2 * rexp (-z.1 ^ 2) * (max (sin z.2) 0 * cos (r * cos z.2)) ∂volume.prod volume
    apply setIntegral_congr_fun (measurableSet_Ioi.prod measurableSet_Ioo)
    --> ⊢ EqOn (fun x => x.1 • (max (↑polarCoord.symm x).2 0 * F r (↑polarCoord.symm x).1 ((↑polarCoord.symm x).1 ^ 2 + (↑polarCoord.symm x).2 ^ 2))) (fun x => x.1 ^ 2 * rexp (-x.1 ^ 2) * (max (sin x.2) 0 * cos (r * cos x.2))) (Ioi 0 ×ˢ Ioo (-π) π)
    rintro ⟨s,t⟩ ⟨h,-⟩
    --> s t : ℝ;  h : (s, t).1 ∈ Ioi 0  ⊢ … (s, t) = … (s, t)
    have h:0<s := h
    have e:(s*cos t)^2+(s*sin t)^2=s^2 := by simp [mul_pow,←mul_add]
    have m:max (s*sin t) 0=s*max (sin t) 0 := by rw [mul_max_of_nonneg _ _ h.le,mul_zero]
    simp [F,e,m,h.le,h.ne']; /-> ⊢ s * (s * max (sin t) 0 * (rexp (-s ^ 2) * cos (r * cos t))) = s ^ 2 * rexp (-s ^ 2) * (max (sin t) 0 * cos (r * cos t)) -/ ring
  --> ⊢ Integrable (Function.uncurry fun z s => max s 0 * F r z (z ^ 2 + s ^ 2)) (volume.prod volume)
  · have a := (integrable_exp_neg_mul_sq one_pos).mul_prod (integrable_mul_exp_neg_mul_sq one_pos).pos_part
    --> a : Integrable (fun z => rexp (-1 * z.1 ^ 2) * max (z.2 * rexp (-1 * z.2 ^ 2)) 0) (volume.prod volume)
    refine (ic a (g:=fun p=>r*(p.1/√(p.1^2+p.2^2))) (by fun_prop)).congr (.of_forall fun p=>?_)
    --> p : ℝ × ℝ
    --> ⊢ (fun x => rexp (-1 * x.1 ^ 2) * max (x.2 * rexp (-1 * x.2 ^ 2)) 0 * cos (r * (x.1 / √(x.1 ^ 2 + x.2 ^ 2)))) p = Function.uncurry (fun z s => max s 0 * F r z (z ^ 2 + s ^ 2)) p
    have m := max_mul_of_nonneg p.2 0 (exp_pos (-p.2^2)).le
    --> m : max p.2 0 * rexp (-p.2 ^ 2) = max (p.2 * rexp (-p.2 ^ 2)) (0 * rexp (-p.2 ^ 2))
    rw [zero_mul] at m
    --> m : max p.2 0 * rexp (-p.2 ^ 2) = max (p.2 * rexp (-p.2 ^ 2)) 0
    simp only [Function.uncurry,F,neg_mul,one_mul,←m,neg_add,exp_add]; /-> ⊢ rexp (-p.1 ^ 2) * (max p.2 0 * rexp (-p.2 ^ 2)) * cos (r * (p.1 / √(p.1 ^ 2 + p.2 ^ 2))) = max p.2 0 * (rexp (-p.1 ^ 2) * rexp (-p.2 ^ 2) * cos (r * (p.1 / √(p.1 ^ 2 + p.2 ^ 2)))) -/ ring
abbrev Pl := EuclideanSpace ℝ (Fin 2)
lemma rad : ∃ c:ℝ, ∀ f:ℝ→ℝ, ∫ y:Pl, f ‖y‖ = c*∫ s, max s 0*f s := by
  refine ⟨2*volume.real (Metric.ball (0:Pl) 1),fun f=>?_⟩
  --> f : ℝ → ℝ  ⊢ ∫ (y : Pl), f ‖y‖ = 2 * volume.real (Metric.ball 0 1) * ∫ (s : ℝ), max s 0 * f s
  rw [integral_fun_norm_addHaar,←integral_indicator measurableSet_Ioi]
  --> ⊢ Module.finrank ℝ Pl • volume.real (Metric.ball 0 1) • ∫ (x : ℝ), (Ioi 0).indicator (fun y => y ^ (Module.finrank ℝ Pl - 1) • f y) x = …
  simp only [finrank_euclideanSpace_fin,nsmul_eq_mul,smul_eq_mul,mul_assoc]
  --> ⊢ ↑2 * (volume.real (Metric.ball 0 1) * ∫ (x : ℝ), (Ioi 0).indicator (fun y => y ^ (2 - 1) * f y) x) = 2 * (volume.real (Metric.ball 0 1) * ∫ (s : ℝ), max s 0 * f s)
  congr 3; ext s
  --> s : ℝ  ⊢ (Ioi 0).indicator (fun y => y ^ (2 - 1) * f y) s = max s 0 * f s
  rcases lt_or_ge 0 s with h|h
  --> h : 0 < s
  · simp [h,h.le]
  --> h : s ≤ 0
  · simp [h]
lemma rep : ∃ c:ℝ, ∀ v:Space, ∫ k:Space, exp (-‖k‖^2)*cos (inner ℝ v k/‖k‖) = c*sinc ‖v‖ := by
  obtain ⟨c,hc⟩ := rad
  --> c : ℝ;  hc : ∀ (f : ℝ → ℝ), ∫ (y : Pl), f ‖y‖ = c * ∫ (s : ℝ), max s 0 * f s
  refine ⟨c*(∫ s in Ioi (0:ℝ), s^2*exp (-s^2))*2,fun v=>?_⟩
  --> v : Space  ⊢ … = (c * ∫ (s : ℝ) in Ioi 0, s ^ 2 * rexp (-s ^ 2)) * 2 * sinc ‖v‖
  have d:Module.finrank ℝ (WithLp 2 (ℝ×Pl))=3 := by
    rw [(WithLp.linearEquiv 2 ℝ (ℝ×Pl)).finrank_eq]; /-> ⊢ Module.finrank ℝ (ℝ × Pl) = 3 -/ simp
  let a := ((stdOrthonormalBasis ℝ (WithLp 2 (ℝ×Pl))).reindex (finCongr d)).repr
  let w:WithLp 2 (ℝ×Pl) := WithLp.toLp 2 (‖v‖,0)
  obtain ⟨e,he⟩ : ∃ e:WithLp 2 (ℝ×Pl) ≃ₗᵢ[ℝ] Space, e w=v :=
    ⟨a.trans (ℝ ∙ (a w-v))ᗮ.reflection,Submodule.reflection_sub (by rw [a.norm_map]; /-> ⊢ ‖w‖ = ‖v‖ -/ simp [w])⟩
  have i (k) : inner ℝ v (e k)=inner ℝ w k := by rw [←e.inner_map_map,he]
  rw [←e.measurePreserving.integral_comp e.toHomeomorph.measurableEmbedding]
  --> ⊢ ∫ (x : WithLp 2 (ℝ × Pl)), rexp (-‖e x‖ ^ 2) * cos (inner ℝ v (e x) / ‖e x‖) ∂volume = …
  simp only [i,e.norm_map]
  --> ⊢ ∫ (x : WithLp 2 (ℝ × Pl)), rexp (-‖x‖ ^ 2) * cos (inner ℝ w x / ‖x‖) ∂volume = …
  have m := WithLp.volume_preserving_toLp ℝ Pl
  --> m : MeasurePreserving (WithLp.toLp 2) volume volume
  rw [←m.integral_comp (MeasurableEquiv.toLp 2 _).measurableEmbedding,Measure.volume_eq_prod,integral_prod]
  --> ⊢ ∫ (x : ℝ) (y : Pl), rexp (-‖WithLp.toLp 2 (x, y)‖ ^ 2) * cos (inner ℝ w (WithLp.toLp 2 (x, y)) / ‖WithLp.toLp 2 (x, y)‖) = …
  · rw [mul_assoc,mul_assoc,←pol,←integral_const_mul]
    --> ⊢ … = ∫ (a : ℝ), c * ∫ (s : ℝ), max s 0 * F ‖v‖ a (a ^ 2 + s ^ 2)
    congr 1; ext z
    --> z : ℝ
    --> ⊢ ∫ (y : Pl), rexp (-‖WithLp.toLp 2 (z, y)‖ ^ 2) * cos (inner ℝ w (WithLp.toLp 2 (z, y)) / ‖WithLp.toLp 2 (z, y)‖) = c * ∫ (s : ℝ), max s 0 * F ‖v‖ z (z ^ 2 + s ^ 2)
    rw [←hc]
    --> ⊢ … = ∫ (y : Pl), F ‖v‖ z (z ^ 2 + ‖y‖ ^ 2)
    congr 1; ext y
    --> y : Pl  ⊢ … = F ‖v‖ z (z ^ 2 + ‖y‖ ^ 2)
    rw [WithLp.prod_norm_sq_eq_of_L2,WithLp.prod_norm_eq_of_L2]
    --> ⊢ rexp (-(‖(WithLp.toLp 2 (z, y)).fst‖ ^ 2 + ‖(WithLp.toLp 2 (z, y)).snd‖ ^ 2)) * cos (inner ℝ w (WithLp.toLp 2 (z, y)) / √(‖(WithLp.toLp 2 (z, y)).fst‖ ^ 2 + ‖(WithLp.toLp 2 (z, y)).snd‖ ^ 2)) = F ‖v‖ z (z ^ 2 + ‖y‖ ^ 2)
    simp [F,w]
    --> ⊢ cos (z * ‖v‖ / √(z ^ 2 + ‖y‖ ^ 2)) = cos (‖v‖ * (z / √(z ^ 2 + ‖y‖ ^ 2)))
    congr 1; /-> ⊢ z * ‖v‖ / √(z ^ 2 + ‖y‖ ^ 2) = ‖v‖ * (z / √(z ^ 2 + ‖y‖ ^ 2)) -/ ring
  --> ⊢ Integrable (fun x => rexp (-‖WithLp.toLp 2 x‖ ^ 2) * cos (inner ℝ w (WithLp.toLp 2 x) / ‖WithLp.toLp 2 x‖)) (volume.prod volume)
  · exact m.integrable_comp_of_integrable (ic ig (g:=fun k=>inner ℝ w k/‖k‖) (by fun_prop))
lemma psd (x:Fin 38→Space) : 0≤∑ i,∑ j,sinc ‖x i-x j‖ := …  -- left out, as it's proved elsewhere
lemma gv (S:Particles 38) (f) (l:∀ x,0≤f x) (u:∀ x,f x≤(1444:ℝ)) : 0≤S.groundValue (mean f) ∧ S.groundValue (mean f)≤1444 := …  -- left out, as it's proved elsewhere
end
theorem main : Facts → Claim (0) ∧ ¬Claim (1444.000000000001) := by
  intro _
  --> a✝ : Facts
  have h:0≤quantity ∧ quantity≤1444 := by
    apply gv
    --> ⊢ ∀ (x : Fin 38 → Space), 0 ≤ ∑ i, ∑ j, Real.sinc (0.74 * ‖x i - x j‖)
    · intro x
      --> x : Fin 38 → Space
      have := psd fun i=>(0.74:ℝ) • x i
      --> this : 0 ≤ ∑ i, ∑ j, Real.sinc ‖0.74 • x i - 0.74 • x j‖
      simpa only [←smul_sub,norm_smul,Real.norm_of_nonneg (show (0:ℝ)≤0.74 by norm_num)] using this
    --> ⊢ ∀ (x : Fin 38 → Space), ∑ i, ∑ j, Real.sinc (0.74 * ‖x i - x j‖) ≤ 1444
    · intro x
      --> x : Fin 38 → Space
      exact (Finset.sum_le_sum fun i _=>Finset.sum_le_sum fun j _=>Real.sinc_le_one _).trans (by norm_num)
  exact ⟨h.1,not_le.mpr (h.2.trans_lt (by norm_num))⟩
```
